# The shift of B₂NH₂⁺ in a plasma: bounds proved in Lean

## Problem

I want rigorous lower and upper bounds on the change in the ground-state energy of the ion B₂NH₂⁺ (SMILES [B+]=NB) in a distorted geometry when it is put in a plasma, in hartree. Between every two charges, 1/r becomes exp(−μr)/r, as in Debye's theory, with μ = 0.041 per bohr. The change is the energy with this screening minus that without it. Otherwise the Hamiltonian is the nonrelativistic Coulomb one, with fixed point nuclei, and the energy includes their repulsion. The Lean file below gives their positions in bohr.

## Result

The exact value is between -11.2065261 and 2.43950001.

## The claim in Lean 4

```lean
import Mathlib

open MeasureTheory

abbrev Space := EuclideanSpace ℝ (Fin 3)

/-- `N` quantum particles: their masses, their potential energy, and a condition on their wave function. -/
structure Particles (N : ℕ) where
  mass : Fin N → ℝ
  potential : (Fin N → Space) → ℝ
  Allowed : ((Fin N → Space) → ℝ) → Prop

def Particles.IsState {N : ℕ} (S : Particles N) (ψ : (Fin N → Space) → ℝ) : Prop :=
  ContDiff ℝ (⊤ : ℕ∞) ψ ∧ HasCompactSupport ψ ∧ S.Allowed ψ ∧ ∫ x, ψ x ^ 2 = 1

noncomputable def kinetic {N : ℕ} (mass : Fin N → ℝ) (ψ : (Fin N → Space) → ℝ)
    (x : Fin N → Space) : ℝ :=
  ∑ i, ∑ k, fderiv ℝ ψ x (Pi.single i (EuclideanSpace.single k 1)) ^ 2 / (2 * mass i)

noncomputable def Particles.energy {N : ℕ} (S : Particles N) (ψ : (Fin N → Space) → ℝ) : ℝ :=
  ∫ x, (kinetic S.mass ψ x + S.potential x * ψ x ^ 2)

noncomputable def Particles.groundEnergy {N : ℕ} (S : Particles N) : ℝ :=
  sInf (S.energy '' {ψ | S.IsState ψ})

/-- The Pauli principle for electrons, of which the first `up` have spin up and the rest spin down. -/
def Pauli {N : ℕ} (up : ℕ) (ψ : (Fin N → Space) → ℝ) : Prop :=
  ∀ i j : Fin N, i ≠ j → (i.val < up ↔ j.val < up) → ∀ x, ψ (x ∘ Equiv.swap i j) = -ψ x

/-- The Coulomb energy of electrons at `x`, among nuclei given as (charge, position). -/
noncomputable def coulomb {N : ℕ} (nuclei : List (ℝ × Space)) (x : Fin N → Space) : ℝ :=
  ∑ i, ((∑ j ∈ Finset.Iio i, 1 / ‖x i - x j‖) - (nuclei.map fun n => n.1 / ‖x i - n.2‖).sum)

/-- The Coulomb repulsion of the nuclei, with each pair counted once. -/
noncomputable def nuclearRepulsion : List (ℝ × Space) → ℝ
  | [] => 0
  | n :: rest => (rest.map fun m => n.1 * m.1 / ‖n.2 - m.2‖).sum + nuclearRepulsion rest

/-- `N` electrons, `up` of them with spin up, among fixed nuclei. -/
noncomputable def molecule (N up : ℕ) (nuclei : List (ℝ × Space)) : Particles N where
  mass _ := 1
  potential x := coulomb nuclei x + nuclearRepulsion nuclei
  Allowed := Pauli up

/-- The same particles, with a further condition on their wave function. -/
def Particles.restrict {N : ℕ} (S : Particles N) (P : ((Fin N → Space) → ℝ) → Prop) : Particles N :=
  { S with Allowed := fun ψ => S.Allowed ψ ∧ P ψ }

/-- The same particles, with `V` added to their potential energy. -/
def Particles.perturb {N : ℕ} (S : Particles N) (V : (Fin N → Space) → ℝ) : Particles N :=
  { S with potential := fun x => S.potential x + V x }

/-- The energy levels, by the min-max principle. They are counted from 0, with multiplicity. -/
noncomputable def Particles.level {N : ℕ} (S : Particles N) (k : ℕ) : ℝ :=
  sInf {E | ∃ ψ : Fin (k + 1) → (Fin N → Space) → ℝ, ∀ c : Fin (k + 1) → ℝ, ∑ a, c a ^ 2 = 1 →
    S.IsState (∑ a, c a • ψ a) ∧ S.energy (∑ a, c a • ψ a) ≤ E}

noncomputable def mean {N : ℕ} (f ψ : (Fin N → Space) → ℝ) : ℝ :=
  ∫ x, f x * ψ x ^ 2

/-- The value of `A` in the ground state, or its least value if there are several: the lower limit of
`A ψ` as the energy of `ψ` tends to the lowest. -/
noncomputable def Particles.groundValue {N : ℕ} (S : Particles N) (A : ((Fin N → Space) → ℝ) → ℝ) : ℝ :=
  sSup {a | ∃ ε > 0, ∀ ψ, S.IsState ψ → S.energy ψ ≤ S.groundEnergy + ε → a ≤ A ψ}

/-- The repulsion of the nuclei, if two unit charges a distance `r` apart have the energy `v r`. -/
noncomputable def screenedRepulsion (v : ℝ → ℝ) : List (ℝ × Space) → ℝ
  | [] => 0
  | n :: rest => (rest.map fun m => n.1 * m.1 * v ‖n.2 - m.2‖).sum + screenedRepulsion v rest

/-- `molecule`, with `v r` in place of every `1 / r`. -/
noncomputable def screened (v : ℝ → ℝ) (N up : ℕ) (nuclei : List (ℝ × Space)) : Particles N where
  mass _ := 1
  potential x := screenedRepulsion v nuclei +
    ∑ i, ((∑ j ∈ Finset.Iio i, v ‖x i - x j‖) - (nuclei.map fun n => n.1 * v ‖x i - n.2‖).sum)
  Allowed := Pauli up

noncomputable def nuclei : List (ℝ × Space) :=
  [(5, !₂[-0.005, -0.093, -3.184]), (7, !₂[-0.005, 0.108, -0.535]), (5, !₂[0.074, -0.074, 2.57]),
   (1, !₂[-0.164, -1.862, 3.509]), (1, !₂[-0.142, 1.94, 3.308])]

noncomputable def quantity : ℝ :=
  (screened (fun r => Real.exp (-0.041 * r) / r) 18 9 nuclei).groundEnergy -
    (molecule 18 9 nuclei).groundEnergy

def Claim (bound : ℝ) : Prop :=
  bound ≤ quantity
```

## Numerical facts

These assertions were checked in ball arithmetic. The proof assumes them, as the proposition `Facts` about exact real numbers, with their definitions in the namespace `Numerics`. A body of `...` stands for an array in the certificate.

```python
def ff(r: Real) -> Real:
    return (1-exp(-0.041*r))/r
assert 35*ff(sqrt(7.057602))+25*ff(sqrt(33.115118))+35*ff(sqrt(9.680390))+5*ff(sqrt(47.950891))+7*ff(sqrt(20.260117))+5*ff(sqrt(4.135309))+5*ff(sqrt(46.297922))+7*ff(sqrt(18.143642))+5*ff(sqrt(4.647496))+1*ff(sqrt(14.496089)) <= 4.9335261
```

## Proof

Comments that start with `-->` or `/->` are Lean's own output: what is new in the first goal and its hypotheses before the next tactic, apart from very long entries. In them, … is a subterm that hasn't changed since that goal or hypothesis was last shown.

```lean
section
open Real
section
variable {I:Type} [Fintype I]
def PD (K:I→I→ℝ) := ∀q:I→ℝ, 0≤∑i,∑j,q i*q j*K i j
lemma pexp {K:I→I→ℝ} (h:PD K) (s:∀i j,K i j=K j i) : PD fun i j=>exp (K i j) := by
  have a : (Matrix.of K).PosSemidef := by
    refine .of_dotProduct_mulVec_nonneg (by ext i j; simp [s i j]) fun q=>?_
    --> q : I → ℝ  ⊢ 0 ≤ star q ⬝ᵥ (Matrix.of K).mulVec q
    simpa [dotProduct,Matrix.mulVec,Finset.mul_sum,mul_comm,mul_left_comm,mul_assoc] using h q
  have b (n:ℕ) : (Matrix.of fun i j=>K i j^(n+1)).PosSemidef := by
    induction n with
    --> ⊢ (Matrix.of fun i j => K i j ^ (0 + 1)).PosSemidef
    | zero => simpa using a
    --> ih : (Matrix.of fun i j => K i j ^ (n + 1)).PosSemidef
    --> ⊢ (Matrix.of fun i j => K i j ^ (n + 1 + 1)).PosSemidef
    | succ n ih => exact ih.hadamard a
  have c (n:ℕ) : PD fun i j=>K i j^n := by
    intro q
    --> q : I → ℝ  ⊢ 0 ≤ ∑ i, ∑ j, q i * q j * (fun i j => K i j ^ n) i j
    cases n with
    --> ⊢ 0 ≤ ∑ i, ∑ j, q i * q j * (fun i j => K i j ^ 0) i j
    | zero => simpa [←Finset.sum_mul_sum] using mul_self_nonneg (∑i,q i)
    --> ⊢ 0 ≤ ∑ i, ∑ j, q i * q j * (fun i j => K i j ^ (n + 1)) i j
    | succ n => simpa [dotProduct,Matrix.mulVec,Finset.mul_sum,mul_comm,mul_left_comm,mul_assoc] using (b n).dotProduct_mulVec_nonneg q
  intro q
  --> q : I → ℝ  ⊢ 0 ≤ ∑ i, ∑ j, q i * q j * (fun i j => rexp (K i j)) i j
  rw [exp_eq_exp_ℝ]
  --> ⊢ 0 ≤ ∑ i, ∑ j, q i * q j * (fun i j => NormedSpace.exp (K i j)) i j
  refine HasSum.nonneg (fun n=>?_) (hasSum_sum fun i _=>hasSum_sum fun j _=>(NormedSpace.expSeries_div_hasSum_exp (K i j)).mul_left (q i*q j))
  --> n : ℕ  ⊢ 0 ≤ ∑ i, ∑ i_1, q i * q i_1 * (K i i_1 ^ n / ↑n.factorial)
  simp only [←mul_div_assoc,←Finset.sum_div]
  --> ⊢ 0 ≤ (∑ i, ∑ i_1, q i * q i_1 * K i i_1 ^ n) / ↑n.factorial
  exact div_nonneg (c n q) (by positivity)
lemma sch {K:I→I→ℝ} (a:I→ℝ) (h:PD fun i j=>a i+a j-K i j) (s:∀i j,K i j=K j i) (t:ℝ) (ht:0≤t) : PD fun i j=>exp (-t*K i j) := by
  have b : PD fun i j=>t*(a i+a j-K i j) := fun q=>by
    --> q : I → ℝ  ⊢ 0 ≤ ∑ i, ∑ j, q i * q j * (fun i j => t * (a i + a j - K i j)) i j
    simpa only [Finset.mul_sum,mul_left_comm t] using mul_nonneg ht (h q)
  intro q
  --> q : I → ℝ  ⊢ 0 ≤ ∑ i, ∑ j, q i * q j * (fun i j => rexp (-t * K i j)) i j
  refine (pexp b (fun i j=>by rw [s i j];ring) (fun i=>q i*exp (-t*a i))).trans_eq ?_
  --> ⊢ ∑ i, ∑ j, q i * rexp (-t * a i) * (q j * rexp (-t * a j)) * (fun i j => rexp (t * (a i + a j - K i j))) i j = …
  congr! 2 with i _ j
  --> i : I;  a✝¹ : i ∈ Finset.univ;  j : I;  a✝ : j ∈ Finset.univ
  --> ⊢ q i * rexp (-t * a i) * (q j * rexp (-t * a j)) * (fun i j => rexp (t * (a i + a j - K i j))) i j = q i * q j * (fun i j => rexp (-t * K i j)) i j
  beta_reduce
  --> ⊢ … * rexp (t * (a i + a j - K i j)) = q i * q j * rexp (-t * K i j)
  rw [show -t*K i j= -t*a i+ -t*a j+t*(a i+a j-K i j) by ring,exp_add,exp_add];/-> ⊢ … = q i * q j * (rexp (-t * a i) * rexp (-t * a j) * rexp (t * (a i + a j - K i j))) -/ ring
lemma gau (p:I→Space) (t:ℝ) : PD fun i j=>exp (-t^2*‖p i-p j‖^2) := by
  refine sch (fun i=>‖p i‖^2) (fun q=>?_) (fun i j=>by rw [norm_sub_rev]) _ (sq_nonneg t)
  --> q : I → ℝ  ⊢ 0 ≤ ∑ i, ∑ j, q i * q j * (fun i j => ‖p i‖ ^ 2 + ‖p j‖ ^ 2 - ‖p i - p j‖ ^ 2) i j
  have h := mul_nonneg zero_le_two (real_inner_self_nonneg (x:=∑i,q i • p i))
  --> h : 0 ≤ 2 * inner ℝ (∑ i, q i • p i) (∑ i, q i • p i)
  rw [sum_inner] at h
  --> h : 0 ≤ 2 * ∑ i, inner ℝ (q i • p i) (∑ i, q i • p i)
  simp only [inner_sum,real_inner_smul_left,real_inner_smul_right,Finset.mul_sum] at h
  --> h : 0 ≤ ∑ x, ∑ i, 2 * (q i * (q x * inner ℝ (p x) (p i)))
  refine h.trans_eq ?_
  --> ⊢ ∑ x, ∑ i, 2 * (q i * (q x * inner ℝ (p x) (p i))) = …
  simp only [norm_sub_sq_real]
  --> ⊢ … = ∑ x, ∑ x_1, q x * q x_1 * (‖p x‖ ^ 2 + ‖p x_1‖ ^ 2 - (‖p x‖ ^ 2 - 2 * inner ℝ (p x) (p x_1) + ‖p x_1‖ ^ 2))
  congr! 2;/-> x✝¹ : I;  a✝¹ : x✝¹ ∈ Finset.univ;  x✝ : I;  a✝ : x✝ ∈ Finset.univ  ⊢ 2 * (q x✝ * (q x✝¹ * inner ℝ (p x✝¹) (p x✝))) = q x✝¹ * q x✝ * (‖p x✝¹‖ ^ 2 + ‖p x✝‖ ^ 2 - (‖p x✝¹‖ ^ 2 - 2 * inner ℝ (p x✝¹) (p x✝) + ‖p x✝‖ ^ 2)) -/ ring
lemma pint (m:Measure ℝ) (K:I→I→ℝ→ℝ) (h:∀i j,Integrable (K i j) m) (p:∀ᵐ t ∂m,PD fun i j=>K i j t) : PD fun i j=>∫t,K i j t ∂m := by
  intro q
  --> q : I → ℝ  ⊢ 0 ≤ ∑ i, ∑ j, q i * q j * (fun i j => ∫ (t : ℝ), K i j t ∂m) i j
  refine (integral_nonneg_of_ae (p.mono fun t h=>h q)).trans_eq ?_
  --> ⊢ ∫ (x : ℝ), ∑ i, ∑ j, q i * q j * (fun i j => K i j x) i j ∂m = …
  rw [integral_finset_sum _ fun i _=>integrable_finset_sum _ fun j _=>(h i j).const_mul _]
  --> ⊢ ∑ i, ∫ (a : ℝ), ∑ i_1, q i * q i_1 * K i i_1 a ∂m = …
  congr! 1 with i
  --> i : I;  a✝ : i ∈ Finset.univ
  --> ⊢ ∫ (a : ℝ), ∑ i_1, q i * q i_1 * K i i_1 a ∂m = ∑ j, q i * q j * (fun i j => ∫ (t : ℝ), K i j t ∂m) i j
  rw [integral_finset_sum _ fun j _=>(h i j).const_mul _]
  --> ⊢ ∑ i_1, ∫ (a : ℝ), q i * q i_1 * K i i_1 a ∂m = ∑ j, q i * q j * (fun i j => ∫ (t : ℝ), K i j t ∂m) i j
  simp only [integral_const_mul]
noncomputable def G (r t:ℝ) := (1-exp (-t^2*r^2))/t^2
lemma gn (t:ℝ) : 0≤G 1 t := div_nonneg (by simp [sq_nonneg]) (sq_nonneg t)
lemma g1 : Integrable (G 1) := by
  refine (integrable_inv_one_add_sq.const_mul 2).mono' (Measurable.aestronglyMeasurable (by unfold G;fun_prop)) (.of_forall fun t=>?_)
  --> t : ℝ  ⊢ ‖G 1 t‖ ≤ 2 * (1 + t ^ 2)⁻¹
  rw [norm_of_nonneg (gn t),G]
  --> ⊢ (1 - rexp (-t ^ 2 * 1 ^ 2)) / t ^ 2 ≤ 2 * (1 + t ^ 2)⁻¹
  by_cases h:t=0
  --> h : t = 0
  · simp [h]
  --> h : ¬t = 0
  rw [←div_eq_mul_inv,div_le_div_iff₀ (by positivity) (by positivity)]
  --> ⊢ (1 - rexp (-t ^ 2 * 1 ^ 2)) * (1 + t ^ 2) ≤ 2 * t ^ 2
  nlinarith [add_one_le_exp (-t^2*1^2),mul_nonneg (exp_nonneg (-t^2*1^2)) (sq_nonneg t)]
lemma gs (r:ℝ) : G r=fun t=>r^2*G 1 (r*t) := by
  ext t
  --> t : ℝ  ⊢ G r t = r ^ 2 * G 1 (r * t)
  by_cases h:r=0
  --> h : r = 0
  · simp [G,h]
  --> h : ¬r = 0
  unfold G;/-> ⊢ (1 - rexp (-t ^ 2 * r ^ 2)) / t ^ 2 = r ^ 2 * ((1 - rexp (-(r * t) ^ 2 * 1 ^ 2)) / (r * t) ^ 2) -/ field_simp
lemma gi (r:ℝ) : Integrable (G r) := by
  rw [gs]
  --> ⊢ Integrable (fun t => r ^ 2 * G 1 (r * t)) volume
  by_cases h:r=0
  --> h : r = 0
  · simp [h]
  --> h : ¬r = 0
  exact (g1.comp_mul_left' h).const_mul _
lemma gv (r:ℝ) : ∫t,G r t=|r| *∫t,G 1 t := by
  rw [gs r,integral_const_mul,Measure.integral_comp_mul_left,←sq_abs,abs_inv,smul_eq_mul,←mul_assoc,sq,mul_self_mul_inv]
lemma cn (p:I→Space) : PD fun i j=>‖p i‖+‖p j‖-‖p i-p j‖ := by
  have c : 0<∫t,G 1 t := by
    rw [integral_pos_iff_support_of_nonneg gn g1]
    --> ⊢ 0 < volume (Function.support (G 1))
    refine lt_of_lt_of_le (by simp) (measure_mono (s:=Set.Ioi 0) fun t (h:0<t)=>?_)
    --> t : ℝ;  h : 0 < t  ⊢ t ∈ Function.support (G 1)
    exact (div_pos (by simp;positivity) (by positivity)).ne'
  have h := pint volume (fun i j=>G ‖p i‖+G ‖p j‖-G ‖p i-p j‖) (fun i j=>((gi _).add (gi _)).sub (gi _)) (.of_forall fun t q=>by
    --> t : ℝ;  q : I → ℝ  ⊢ 0 ≤ ∑ i, ∑ j, q i * q j * (fun i j => (G ‖p i‖ + G ‖p j‖ - G ‖p i - p j‖) t) i j
    have h := gau (fun o:Option I=>o.elim 0 p) t (fun o=>o.elim (-∑i,q i) q)
    --> h : 0 ≤ ∑ i, ∑ j, i.elim (-∑ i, q i) q * j.elim (-∑ i, q i) q * (fun i j => rexp (-t ^ 2 * ‖i.elim 0 p - j.elim 0 p‖ ^ 2)) i j
    simp only [Pi.add_apply,Pi.sub_apply,G,←add_div,←sub_div,←mul_div_assoc,←Finset.sum_div]
    --> ⊢ 0 ≤ (∑ i, ∑ i_1, q i * q i_1 * (1 - rexp (-t ^ 2 * ‖p i‖ ^ 2) + (1 - rexp (-t ^ 2 * ‖p i_1‖ ^ 2)) - (1 - rexp (-t ^ 2 * ‖p i - p i_1‖ ^ 2)))) / t ^ 2
    refine div_nonneg ?_ (sq_nonneg t)
    --> ⊢ 0 ≤ ∑ i, ∑ i_1, q i * q i_1 * (1 - rexp (-t ^ 2 * ‖p i‖ ^ 2) + (1 - rexp (-t ^ 2 * ‖p i_1‖ ^ 2)) - (1 - rexp (-t ^ 2 * ‖p i - p i_1‖ ^ 2)))
    have e (a b u v w:ℝ) : a*b*(1-u+(1-v)-(1-w))=a*b-b*(a*u)-a*(b*v)+a*(b*w) := by ring
    simp only [e]
    --> ⊢ 0 ≤ ∑ x, ∑ x_1, (q x * q x_1 - q x_1 * (q x * rexp (-t ^ 2 * ‖p x‖ ^ 2)) - q x * (q x_1 * rexp (-t ^ 2 * ‖p x_1‖ ^ 2)) + q x * (q x_1 * rexp (-t ^ 2 * ‖p x - p x_1‖ ^ 2)))
    simp [Fintype.sum_option,Finset.sum_add_distrib,mul_assoc,←Finset.mul_sum,←Finset.sum_mul] at h ⊢
    --> h : (∑ i, q i) * (-∑ i, q i + ∑ x, q x * rexp (-(t ^ 2 * ‖p x‖ ^ 2))) ≤ ∑ i, q i * (-((∑ i, q i) * rexp (-(t ^ 2 * ‖p i‖ ^ 2))) + ∑ i_1, q i_1 * rexp (-(t ^ 2 * ‖p i - p i_1‖ ^ 2)))
    --> ⊢ 0 ≤ (∑ i, q i) * ∑ i, q i - (∑ i, q i) * ∑ i, q i * rexp (-(t ^ 2 * ‖p i‖ ^ 2)) - (∑ i, q i) * ∑ i, q i * rexp (-(t ^ 2 * ‖p i‖ ^ 2)) + ∑ x, q x * ∑ i, q i * rexp (-(t ^ 2 * ‖p x - p i‖ ^ 2))
    simp only [mul_add,mul_neg,Finset.sum_add_distrib,Finset.sum_neg_distrib,mul_left_comm (q _) (∑i,q i),←Finset.mul_sum] at h
    --> h : -((∑ i, q i) * ∑ i, q i) + (∑ i, q i) * … ≤ -((∑ i, q i) * ∑ i, q i * rexp (-(t ^ 2 * ‖p i‖ ^ 2))) + ∑ x, q x * ∑ i, q i * rexp (-(t ^ 2 * ‖p x - p i‖ ^ 2))
    linarith)
  --> h : PD fun i j => ∫ (t : ℝ), (G ‖p i‖ + G ‖p j‖ - G ‖p i - p j‖) t ∂volume
  have e (a b d:Space) : ∫t,(G ‖a‖+G ‖b‖-G ‖d‖) t=(‖a‖+‖b‖-‖d‖)*∫t,G 1 t := by
    rw [integral_sub' ((gi _).add (gi _)) (gi _),integral_add' (gi _) (gi _),gv ‖a‖,gv ‖b‖,gv ‖d‖]
    --> ⊢ ((|‖a‖| * ∫ (t : ℝ), G 1 t) + |‖b‖| * ∫ (t : ℝ), G 1 t) - |‖d‖| * ∫ (t : ℝ), G 1 t = …
    simp only [abs_norm];/-> ⊢ ((‖a‖ * ∫ (t : ℝ), G 1 t) + ‖b‖ * ∫ (t : ℝ), G 1 t) - ‖d‖ * ∫ (t : ℝ), G 1 t = … -/ ring
  intro q
  --> q : I → ℝ  ⊢ 0 ≤ ∑ i, ∑ j, q i * q j * (fun i j => ‖p i‖ + ‖p j‖ - ‖p i - p j‖) i j
  have k := h q
  --> k : 0 ≤ ∑ i, ∑ j, q i * q j * (fun i j => ∫ (t : ℝ), (G ‖p i‖ + G ‖p j‖ - G ‖p i - p j‖) t ∂volume) i j
  simp only [e,←mul_assoc,←Finset.sum_mul] at k
  --> k : 0 ≤ (∑ i, ∑ i_1, q i * q i_1 * (‖p i‖ + ‖p i_1‖ - ‖p i - p i_1‖)) * ∫ (t : ℝ), G 1 t
  exact nonneg_of_mul_nonneg_left k c
noncomputable def F (a b:Space) := ∫t in (0:ℝ)..0.041,exp (-t*‖a-b‖)
lemma fp (p:I→Space) : PD fun i j=>F (p i) (p j) := by
  simp only [F,intervalIntegral.integral_of_le (show (0:ℝ)≤0.041 by norm_num)]
  --> ⊢ PD fun i j => ∫ (t : ℝ) in Set.Ioc 0 41e-3, rexp (-t * ‖p i - p j‖) ∂volume
  refine pint _ _ (fun i j=>Continuous.integrableOn_Ioc (by fun_prop)) ?_
  --> ⊢ ∀ᵐ (t : ℝ) ∂volume.restrict (Set.Ioc 0 41e-3), PD fun i j => rexp (-t * ‖p i - p j‖)
  filter_upwards [ae_restrict_mem measurableSet_Ioc] with t h
  --> t : ℝ;  h : t ∈ Set.Ioc 0 41e-3
  exact sch _ (cn p) (fun i j=>norm_sub_rev _ _) t h.1.le
end
lemma fs (a b) : F a b=F b a := by simp only [F,norm_sub_rev]
lemma fd (a) : F a a=0.041 := by simp [F]
lemma f0 (a b) : 0≤F a b := intervalIntegral.integral_nonneg (by norm_num) fun _ _=>exp_nonneg _
lemma f1 (a b) : F a b≤0.041 := by
  rw [←fd a]
  --> ⊢ F a b ≤ F a a
  refine intervalIntegral.integral_mono_on (by norm_num) (Continuous.intervalIntegrable (by fun_prop) _ _) (Continuous.intervalIntegrable (by fun_prop) _ _) fun t h=>?_
  --> t : ℝ;  h : t ∈ Set.Icc 0 41e-3  ⊢ rexp (-t * ‖a - b‖) ≤ rexp (-t * ‖a - a‖)
  simpa using mul_nonneg h.1 (norm_nonneg (a-b))
lemma fe (a b) (h:a≠b) : F a b=(1-exp (-0.041*‖a-b‖))/‖a-b‖ := by
  simp only [F,neg_mul_comm]
  --> ⊢ ∫ (t : ℝ) in 0..41e-3, rexp (t * -‖a - b‖) = (1 - rexp (41e-3 * -‖a - b‖)) / ‖a - b‖
  rw [intervalIntegral.integral_comp_mul_right exp (by simpa [sub_eq_zero] using h),integral_exp]
  --> ⊢ (-‖a - b‖)⁻¹ • (rexp (41e-3 * -‖a - b‖) - rexp (0 * -‖a - b‖)) = (1 - rexp (41e-3 * -‖a - b‖)) / ‖a - b‖
  simp;/-> ⊢ -(‖a - b‖⁻¹ * (rexp (-(41e-3 * ‖a - b‖)) - 1)) = (1 - rexp (-(41e-3 * ‖a - b‖))) / ‖a - b‖ -/ ring
lemma tri (n) (x:Fin n→Space) : ∑i,∑j,F (x i) (x j)=n*0.041+2*∑i,∑j∈Finset.Iio i,F (x i) (x j) := by
  have e (i j) : F (x i) (x j)=(if i=j then 0.041 else 0)+(if j < i then F (x i) (x j) else 0)+(if i<j then F (x j) (x i) else 0) := by
    rcases lt_trichotomy i j with h|h|h
    --> h : i < j
    · simp [h,h.ne,h.not_gt,fs]
    --> h : i = j
    · simp [h,fd]
    --> h : j < i
    · simp [h,h.ne',h.not_gt]
  conv_lhs => enter [2,i,2,j];rw [e]
  --> ⊢ ∑ i, ∑ j, (((if i = j then 41e-3 else 0) + if j < i then F (x i) (x j) else 0) + if i < j then F (x j) (x i) else 0) = …
  simp only [Finset.sum_add_distrib]
  --> ⊢ (((∑ x, ∑ x_1, if x = x_1 then 41e-3 else 0) + ∑ x_1, ∑ x_2, if x_2 < x_1 then F (x x_1) (x x_2) else 0) + ∑ x_1, ∑ x_2, if x_1 < x_2 then F (x x_2) (x x_1) else 0) = …
  rw [Finset.sum_comm (f:=fun i j=>if i<j then F (x j) (x i) else 0)]
  --> ⊢ (… + ∑ y, ∑ x_1, if x_1 < y then F (x y) (x x_1) else 0) = …
  simp only [Finset.sum_ite_eq]
  --> ⊢ (((∑ x, if x ∈ Finset.univ then 41e-3 else 0) + …) + ∑ x_1, ∑ x_2, if x_2 < x_1 then F (x x_1) (x x_2) else 0) = …
  simp [←Finset.sum_filter,Finset.filter_gt_eq_Iio];/-> ⊢ ↑n * 41e-3 + ∑ x_1, ∑ x_2 < x_1, F (x x_1) (x x_2) + ∑ x_1, ∑ x_2 < x_1, F (x x_1) (x x_2) = ↑n * 41e-3 + 2 * ∑ x_1, ∑ x_2 < x_1, F (x x_1) (x x_2) -/ ring
noncomputable def R : Fin 5→Space := ![!₂[-0.005,-0.093,-3.184],!₂[-0.005,0.108,-0.535],!₂[0.074,-0.074,2.57],!₂[-0.164,-1.862,3.509],!₂[-0.142,1.94,3.308]]
def Z : Fin 5→ℝ := ![5,7,5,1,1]
lemma nu : nuclei=[(5,R 0),(7,R 1),(5,R 2),(1,R 3),(1,R 4)] := rfl
noncomputable def NN := nuclearRepulsion nuclei-screenedRepulsion (fun r=>exp (-0.041*r)/r) nuclei
lemma nb (h:Facts) : NN≤4.9335261 := by
  simp only [Facts,Numerics.ff] at h
  norm_num [NN,Matrix.cons_val_two,nuclei,nuclearRepulsion,screenedRepulsion,EuclideanSpace.norm_eq,Fin.sum_univ_succ,-Real.sqrt_div,-Real.sqrt_div'] at h ⊢
  simp only [div_eq_mul_inv] at h ⊢
  linarith
lemma nn : ∑i,∑j,Z i*Z j*F (R i) (R j)=101*0.041+2*NN := by
  have e (i j) (h:i<j) := fe (R i) (R j) (by
    --> i j : Fin 5;  h : i < j  ⊢ R i ≠ R j
    intro k
    --> k : R i = R j  ⊢ False
    have k := congrArg (fun v:Space=>v 2) k
    --> k : (R i).ofLp 2 = (R j).ofLp 2
    fin_cases i <;> fin_cases j <;> simp at h <;> simp [R] at k <;> norm_num at k)
  --> e : ∀ (i j : Fin 5), i < j → F (R i) (R j) = (1 - rexp (-41e-3 * ‖R i - R j‖)) / ‖R i - R j‖
  have s (i j) (h:j < i) := (fs (R i) (R j)).trans (e j i h)
  --> s : ∀ (i j : Fin 5), j < i → F (R i) (R j) = (1 - rexp (-41e-3 * ‖R j - R i‖)) / ‖R j - R i‖
  simp [Fin.sum_univ_five,fd,e,s,Z,NN,nu,nuclearRepulsion,screenedRepulsion];ring
noncomputable def A := screened (fun r=>exp (-0.041*r)/r) 18 9 nuclei
noncomputable def B := molecule 18 9 nuclei
lemma av (l:(Fin 18→Space)→ₗ[ℝ]Space) (h:Function.Surjective l) (a) : ∀ᵐ x,l x≠a :=
  (ae_comp_linearMap_mem_iff l volume volume h (measurableSet_singleton a).compl).2 (by simp [ae_iff])
lemma pw (h:Facts) : ∀ᵐ x, -11.2065261≤A.potential x-B.potential x ∧ A.potential x-B.potential x≤2.4395 := by
  have a : ∀ᵐ x:Fin 18→Space,∀i k,x i≠R k := ae_all_iff.2 fun i=>ae_all_iff.2 fun k=>av (.proj i) (fun v=>⟨fun _=>v,rfl⟩) _
  have b : ∀ᵐ x:Fin 18→Space,∀i j,j < i→x i≠x j := by
    simp only [ae_all_iff]
    --> ⊢ ∀ (i i_1 : Fin 18), i_1 < i → ∀ᵐ (a : Fin 18 → Space), a i ≠ a i_1
    intro i j h
    --> i j : Fin 18;  h : j < i  ⊢ ∀ᵐ (a : Fin 18 → Space), a i ≠ a j
    exact (av ((LinearMap.proj i:(Fin 18→Space)→ₗ[ℝ]Space)-LinearMap.proj j) (fun v=>⟨Pi.single i v,by simp [h.ne]⟩) 0).mono fun x h=>sub_ne_zero.1 h
  filter_upwards [a,b] with x a b
  --> x : Fin 18 → Space;  a : ∀ (i : Fin 18) (k : Fin 5), x i ≠ R k
  --> b : ∀ (i j : Fin 18), j < i → x i ≠ x j
  have e : A.potential x-B.potential x= -NN+∑i,((∑k,Z k*F (x i) (R k))-∑j∈Finset.Iio i,F (x i) (x j)) := by
    have u (a b c d:ℝ) : a+b-(c+d)= -(d-a)+(b-c) := by ring
    simp only [A,B,screened,molecule,coulomb,NN]
    rw [u,←Finset.sum_sub_distrib,add_right_inj]
    --> ⊢ ∑ x_1, (∑ x_2 < x_1, rexp (-41e-3 * ‖x x_1 - x x_2‖) / ‖x x_1 - x x_2‖ - (List.map (fun n => n.1 * (rexp (-41e-3 * ‖x x_1 - n.2‖) / ‖x x_1 - n.2‖)) nuclei).sum - (∑ j < x_1, 1 / ‖x x_1 - x j‖ - (List.map (fun n => n.1 / ‖x x_1 - n.2‖) nuclei).sum)) = …
    refine Finset.sum_congr rfl fun i _=>?_
    --> i : Fin 18;  x✝ : i ∈ Finset.univ
    --> ⊢ ∑ x_1 < i, rexp (-41e-3 * ‖x i - x x_1‖) / ‖x i - x x_1‖ - (List.map (fun n => n.1 * (rexp (-41e-3 * ‖x i - n.2‖) / ‖x i - n.2‖)) nuclei).sum - (∑ j < i, 1 / ‖x i - x j‖ - (List.map (fun n => n.1 / ‖x i - n.2‖) nuclei).sum) = ∑ k, Z k * F (x i) (R k) - ∑ j < i, F (x i) (x j)
    rw [Finset.sum_congr rfl fun j h=>fe _ _ (b i j (Finset.mem_Iio.1 h))]
    --> ⊢ … = ∑ k, Z k * F (x i) (R k) - ∑ j < i, (1 - rexp (-41e-3 * ‖x i - x j‖)) / ‖x i - x j‖
    simp [fe _ _ (a i _),nu,Z,Fin.sum_univ_five,sub_div];ring
  rw [Finset.sum_sub_distrib] at e
  --> e : A.potential x - B.potential x = -NN + (∑ x_1, ∑ k, Z k * F (x x_1) (R k) - ∑ x_1, ∑ j < x_1, F (x x_1) (x j))
  have p := fp (Sum.elim R x) (Sum.elim Z fun _=> -1)
  --> p : 0 ≤ ∑ i, ∑ j, Sum.elim Z (fun x => -1) i * Sum.elim Z (fun x => -1) j * (fun i j => F (Sum.elim R x i) (Sum.elim R x j)) i j
  simp only [Fintype.sum_sum_type,Sum.elim_inl,Sum.elim_inr,Finset.sum_add_distrib,nn,mul_neg,neg_mul,mul_one,one_mul,neg_neg,Finset.sum_neg_distrib,tri,fs (R _) (x _)] at p
  --> p : 0 ≤ 101 * 41e-3 + 2 * NN + -∑ x_1, ∑ x_2, Z x_2 * F (x x_1) (R x_2) + -(∑ x_1, ∑ x_2, Z x_1 * F (x x_2) (R x_1) + -(↑18 * 41e-3 + 2 * ∑ i, ∑ j < i, F (x i) (x j)))
  rw [Finset.sum_comm (f:=fun k i=>Z k*F (x i) (R k))] at p
  --> p : 0 ≤ … + -(∑ y, ∑ x_1, Z x_1 * F (x y) (R x_1) + …)
  have l : 0≤∑i,∑k,Z k*F (x i) (R k) := Finset.sum_nonneg fun i _=>Finset.sum_nonneg fun k _=>mul_nonneg (by fin_cases k <;> simp [Z]) (f0 _ _)
  have u : ∑i,∑j∈Finset.Iio i,F (x i) (x j)≤6.273 := by
    refine (Finset.sum_le_sum fun i _=>Finset.sum_le_sum fun j _=>f1 _ _).trans ?_
    --> ⊢ ∑ i, ∑ i < i, 41e-3 ≤ 6.273
    simp only [Finset.sum_const,Fin.card_Iio]
    --> ⊢ ∑ x, ↑x • 41e-3 ≤ 6.273
    norm_num [Fin.sum_univ_succ]
  push_cast at p
  --> p : 0 ≤ … + -(∑ y, ∑ x_1, Z x_1 * F (x y) (R x_1) + -(18 * 41e-3 + 2 * ∑ i, ∑ j < i, F (x i) (x j)))
  have := nb h
  --> this : NN ≤ 4.9335261
  constructor <;> linarith
lemma en (h:Facts) (ψ) (s:B.IsState ψ) : B.energy ψ≤A.energy ψ+11.2065261 ∧ A.energy ψ≤B.energy ψ+2.4395 := by
  have n := s.2.2.2
  --> n : ∫ (x : Fin 18 → Space), ψ x ^ 2 = 1
  have i := integrable_of_integral_eq_one n
  --> i : Integrable (fun x => ψ x ^ 2) volume
  have d : Integrable fun x=>(A.potential x-B.potential x)*ψ x^2 := by
    refine i.bdd_mul (c:=20) (Measurable.aestronglyMeasurable ?_) ((pw h).mono fun x h=>abs_le.2 ⟨by linarith,by linarith⟩)
    --> ⊢ Measurable fun x => A.potential x - B.potential x
    simp only [A,B,screened,molecule,coulomb,nu,List.map,List.sum_cons,List.sum_nil]
    fun_prop
  have l := integral_mono_ae (i.const_mul _) d ((pw h).mono fun x h=>mul_le_mul_of_nonneg_right h.1 (sq_nonneg _))
  --> l : ∫ (x : Fin 18 → Space), -11.2065261 * ψ x ^ 2 ≤ ∫ (x : Fin 18 → Space), (A.potential x - B.potential x) * ψ x ^ 2
  have u := integral_mono_ae d (i.const_mul _) ((pw h).mono fun x h=>mul_le_mul_of_nonneg_right h.2 (sq_nonneg _))
  --> u : ∫ (x : Fin 18 → Space), (A.potential x - B.potential x) * ψ x ^ 2 ≤ ∫ (x : Fin 18 → Space), 2.4395 * ψ x ^ 2
  rw [integral_const_mul,n] at l u
  --> l : -11.2065261 * 1 ≤ ∫ (x : Fin 18 → Space), (A.potential x - B.potential x) * ψ x ^ 2
  --> u : ∫ (x : Fin 18 → Space), (A.potential x - B.potential x) * ψ x ^ 2 ≤ 2.4395 * 1
  let b x := kinetic B.mass ψ x+B.potential x*ψ x^2
  have e : A.energy ψ=∫x,b x+(A.potential x-B.potential x)*ψ x^2 := by
    refine integral_congr_ae (.of_forall fun x=>?_)
    --> x : Fin 18 → Space  ⊢ (fun x => kinetic A.mass ψ x + A.potential x * ψ x ^ 2) x = (fun x => …) x
    simp only [b,show A.mass=B.mass from rfl];/-> ⊢ kinetic B.mass ψ x + A.potential x * ψ x ^ 2 = kinetic B.mass ψ x + B.potential x * ψ x ^ 2 + … -/ ring
  rw [e,show B.energy ψ=∫x,b x from rfl]
  --> ⊢ ∫ (x : Fin 18 → Space), b x ≤ (∫ (x : Fin 18 → Space), b x + (A.potential x - B.potential x) * ψ x ^ 2) + 11.2065261 ∧ ∫ (x : Fin 18 → Space), b x + (A.potential x - B.potential x) * ψ x ^ 2 ≤ (∫ (x : Fin 18 → Space), b x) + 2.4395
  by_cases k:Integrable b
  --> k : Integrable b volume
  · rw [integral_add k d];/-> ⊢ ∫ (x : Fin 18 → Space), b x ≤ ((∫ (a : Fin 18 → Space), b a) + ∫ (a : Fin 18 → Space), (A.potential a - B.potential a) * ψ a ^ 2) + 11.2065261 ∧ (∫ (a : Fin 18 → Space), b a) + ∫ (a : Fin 18 → Space), (A.potential a - B.potential a) * ψ a ^ 2 ≤ … -/ constructor <;> linarith
  --> k : ¬Integrable b volume
  · rw [integral_undef k,integral_undef (fun h=>k ((integrable_add_iff_integrable_left' d).1 h))];/-> ⊢ 0 ≤ 0 + 11.2065261 ∧ 0 ≤ 0 + 2.4395 -/ norm_num
lemma cmpi {X:Type} (S:Set X) (f g:X→ℝ) (a b:ℝ) (p:0≤a) (h:∀x∈S,f x≤g x+a ∧ g x≤f x+b) : sInf (f '' S)≤ sInf (g '' S)+a := by
  rcases S.eq_empty_or_nonempty with rfl|n
  --> h : ∀ x ∈ ∅, f x ≤ g x + a ∧ g x ≤ f x + b  ⊢ sInf (f '' ∅) ≤ sInf (g '' ∅) + a
  · simpa
  --> n : S.Nonempty
  by_cases k:BddBelow (f '' S)
  --> k : BddBelow (f '' S)
  · rw [←sub_le_iff_le_add]
    --> ⊢ sInf (f '' S) - a ≤ sInf (g '' S)
    refine le_csInf (n.image _) ?_
    --> ⊢ ∀ b ∈ g '' S, sInf (f '' S) - a ≤ b
    rintro _ ⟨x,s,rfl⟩
    --> x : X;  s : x ∈ S  ⊢ sInf (f '' S) - a ≤ g x
    linarith [csInf_le k ⟨x,s,rfl⟩,h x s]
  --> k : ¬BddBelow (f '' S)
  rw [Real.sInf_of_not_bddBelow k,Real.sInf_of_not_bddBelow]
  --> ⊢ 0 ≤ 0 + a
  · linarith
  --> ⊢ ¬BddBelow (g '' S)
  rintro ⟨c,l⟩
  --> c : ℝ;  l : c ∈ lowerBounds (g '' S)  ⊢ False
  refine k ⟨c-b,?_⟩
  --> ⊢ c - b ∈ lowerBounds (f '' S)
  rintro _ ⟨x,s,rfl⟩
  --> x : X;  s : x ∈ S  ⊢ c - b ≤ f x
  linarith [l ⟨x,s,rfl⟩,h x s]
end
theorem main : Facts → Claim (-11.2065261) ∧ ¬Claim (2.43950001) := by
  intro h
  --> h : Facts
  have a : B.groundEnergy≤A.groundEnergy+11.2065261 := cmpi {ψ | B.IsState ψ} B.energy A.energy _ _ (by norm_num) (en h)
  have b : A.groundEnergy≤B.groundEnergy+2.4395 := cmpi {ψ | B.IsState ψ} A.energy B.energy _ _ (by norm_num) fun x s=>(en h x s).symm
  have e : quantity=A.groundEnergy-B.groundEnergy := rfl
  unfold Claim
  --> ⊢ -11.2065261 ≤ quantity ∧ ¬2.43950001 ≤ quantity
  constructor <;> linarith
```
